# Energy of the ion CH₆BeN⁺ (SMILES [BeH][CH2][NH3+]): bounds proved in Lean

## Problem

I want rigorous lower and upper bounds on the ground-state energy of the ion CH₆BeN⁺ (SMILES [BeH][CH2][NH3+]), in hartree. It has 22 electrons, whose total spin is free. The Hamiltonian is the nonrelativistic Coulomb one, with fixed point nuclei, and the energy includes their repulsion. The Lean file below gives their positions in bohr.

## Result

The exact value is between -184.277 and -110.1127. The bounds differ by 40% of the size of the lower one.

## The claim in Lean 4

```lean
import Mathlib

open MeasureTheory

abbrev Space := EuclideanSpace ℝ (Fin 3)

/-- `N` quantum particles: their masses, their potential energy, and a condition on their wave function. -/
structure Particles (N : ℕ) where
  mass : Fin N → ℝ
  potential : (Fin N → Space) → ℝ
  Allowed : ((Fin N → Space) → ℝ) → Prop

def Particles.IsState {N : ℕ} (S : Particles N) (ψ : (Fin N → Space) → ℝ) : Prop :=
  ContDiff ℝ (⊤ : ℕ∞) ψ ∧ HasCompactSupport ψ ∧ S.Allowed ψ ∧ ∫ x, ψ x ^ 2 = 1

noncomputable def kinetic {N : ℕ} (mass : Fin N → ℝ) (ψ : (Fin N → Space) → ℝ)
    (x : Fin N → Space) : ℝ :=
  ∑ i, ∑ k, fderiv ℝ ψ x (Pi.single i (EuclideanSpace.single k 1)) ^ 2 / (2 * mass i)

noncomputable def Particles.energy {N : ℕ} (S : Particles N) (ψ : (Fin N → Space) → ℝ) : ℝ :=
  ∫ x, (kinetic S.mass ψ x + S.potential x * ψ x ^ 2)

noncomputable def Particles.groundEnergy {N : ℕ} (S : Particles N) : ℝ :=
  sInf (S.energy '' {ψ | S.IsState ψ})

/-- The Pauli principle for electrons, of which the first `up` have spin up and the rest spin down. -/
def Pauli {N : ℕ} (up : ℕ) (ψ : (Fin N → Space) → ℝ) : Prop :=
  ∀ i j : Fin N, i ≠ j → (i.val < up ↔ j.val < up) → ∀ x, ψ (x ∘ Equiv.swap i j) = -ψ x

/-- The Coulomb energy of electrons at `x`, among nuclei given as (charge, position). -/
noncomputable def coulomb {N : ℕ} (nuclei : List (ℝ × Space)) (x : Fin N → Space) : ℝ :=
  ∑ i, ((∑ j ∈ Finset.Iio i, 1 / ‖x i - x j‖) - (nuclei.map fun n => n.1 / ‖x i - n.2‖).sum)

/-- The Coulomb repulsion of the nuclei, with each pair counted once. -/
noncomputable def nuclearRepulsion : List (ℝ × Space) → ℝ
  | [] => 0
  | n :: rest => (rest.map fun m => n.1 * m.1 / ‖n.2 - m.2‖).sum + nuclearRepulsion rest

/-- `N` electrons, `up` of them with spin up, among fixed nuclei. -/
noncomputable def molecule (N up : ℕ) (nuclei : List (ℝ × Space)) : Particles N where
  mass _ := 1
  potential x := coulomb nuclei x + nuclearRepulsion nuclei
  Allowed := Pauli up

/-- The same particles, with a further condition on their wave function. -/
def Particles.restrict {N : ℕ} (S : Particles N) (P : ((Fin N → Space) → ℝ) → Prop) : Particles N :=
  { S with Allowed := fun ψ => S.Allowed ψ ∧ P ψ }

/-- The same particles, with `V` added to their potential energy. -/
def Particles.perturb {N : ℕ} (S : Particles N) (V : (Fin N → Space) → ℝ) : Particles N :=
  { S with potential := fun x => S.potential x + V x }

/-- The energy levels, by the min-max principle. They are counted from 0, with multiplicity. -/
noncomputable def Particles.level {N : ℕ} (S : Particles N) (k : ℕ) : ℝ :=
  sInf {E | ∃ ψ : Fin (k + 1) → (Fin N → Space) → ℝ, ∀ c : Fin (k + 1) → ℝ, ∑ a, c a ^ 2 = 1 →
    S.IsState (∑ a, c a • ψ a) ∧ S.energy (∑ a, c a • ψ a) ≤ E}

noncomputable def mean {N : ℕ} (f ψ : (Fin N → Space) → ℝ) : ℝ :=
  ∫ x, f x * ψ x ^ 2

/-- The value of `A` in the ground state, or its least value if there are several: the lower limit of
`A ψ` as the energy of `ψ` tends to the lowest. -/
noncomputable def Particles.groundValue {N : ℕ} (S : Particles N) (A : ((Fin N → Space) → ℝ) → ℝ) : ℝ :=
  sSup {a | ∃ ε > 0, ∀ ψ, S.IsState ψ → S.energy ψ ≤ S.groundEnergy + ε → a ≤ A ψ}

noncomputable def nuclei : List (ℝ × Space) :=
  [(4, !₂[-3.311, 0.528, 0]), (6, !₂[-0.418, -1.032, 0]), (7, !₂[1.985, 0.559, 0]),
   (1, !₂[-5.428, 1.818, 0]), (1, !₂[-0.261, -2.276, -1.656]), (1, !₂[-0.261, -2.276, 1.656]),
   (1, !₂[2.105, 1.716, 1.558]), (1, !₂[3.597, -0.533, 0]), (1, !₂[2.105, 1.716, -1.558])]

noncomputable def quantity : ℝ :=
  (molecule 22 11 nuclei).groundEnergy

def Claim (bound : ℝ) : Prop :=
  bound ≤ quantity
```

## Numerical facts

These assertions were checked in ball arithmetic. The proof assumes them, as the proposition `Facts` about exact real numbers, with their definitions in the namespace `Numerics`. A body of `...` stands for an array in the certificate.

```python
# Left out here: 62 repetitive lines, which define qm_gauss_derivative, qm_gauss_coefficient, qm_boys_down, qm_hermite_coulomb, qm_expansion, qm_product, qm_overlap, qm_slopes, qm_triple.

def ZZ(i:Nat)->Real:
    return (real(4) if i==0 else real(6) if i==1 else real(7) if i==2 else real(1) if i==3 else real(1) if i==4 else real(1) if i==5 else real(1) if i==6 else real(1) if i==7 else real(1))
def RR(i:Nat,k:Nat)->Real:
    return ((real(-3.311) if k==0 else real(0.528) if k==1 else real(0)) if i==0 else (real(-0.418) if k==0 else real(-1.032) if k==1 else real(0)) if i==1 else (real(1.985) if k==0 else real(0.559) if k==1 else real(0)) if i==2 else (real(-5.428) if k==0 else real(1.818) if k==1 else real(0)) if i==3 else (real(-0.261) if k==0 else real(-2.276) if k==1 else real(-1.656)) if i==4 else (real(-0.261) if k==0 else real(-2.276) if k==1 else real(1.656)) if i==5 else (real(2.105) if k==0 else real(1.716) if k==1 else real(1.558)) if i==6 else (real(3.597) if k==0 else real(-0.533) if k==1 else real(0)) if i==7 else (real(2.105) if k==0 else real(1.716) if k==1 else real(-1.558)))
ENN=sum(ZZ(a)*ZZ(b)/sqrt(sum((RR(a,k)-RR(b,k))**2 for k in range(3))) for a in range(9) for b in range(a))
def nn(i:Nat)->Nat: ...
def aa(i:Nat)->Real: ...
def bb(i:Nat)->Real: ...
def zz(i:Nat)->Real: ...
def oo(i:Nat)->Real: ...
def qq(i:Nat)->Real: ...
def vv(i:Nat)->Real: ...
def ga(i:Nat)->Real: ...
def CC(i:Nat,k:Nat)->Real: ...
def PP(i:Nat,k:Nat)->Real: ...
def gc(i:Nat,k:Nat)->Real: ...
def co(i:Nat,k:Nat)->Real: ...

@table(10)
def ll(i:Nat)->Real:
    return -(zz(i)/(real(nn(i))+1))**2/2
TR=sum((ll(a)+zz(a)**2/2)*nn(a) for a in range(10))

assert all(0<=aa(i) and 0<zz(i) for i in range(10))
assert all(0<=qq(i) and 0<vv(i) for i in range(30))
assert all(0.05<=aa(i) and aa(i)<=9 and bb(i)<=20 and -100<=ll(i) and 0<=ZZ(i) and ZZ(i)<=7 and all(abs(CC(i,k))<=10 and abs(RR(i,k))<=10 for k in range(3)) for i in range(9))
assert aa(9)==0 and bb(9)==0 and -0.05<=ll(9)
assert all(nn(i)<=1 for i in range(10))
DD=sum(qq(a)*(2*(1/sqrt(vv(a)+vv(b)))/sqrt(pi)*boys(0,(1/sqrt(vv(a)+vv(b)))**2*sum((PP(a,k)-PP(b,k))**2 for k in range(3))))*qq(b) for a in range(30) for b in range(30))/2
@table(16384)
def GG(i:Nat)->Real:
    return exp(real(i)/2000)-1
@table(16384)
def BT(i:Nat)->Real:
    return boys(0,GG(i))
def srch(n:Nat,i:Nat,s:Nat,x:Real)->Nat:
    return i if n==0 else srch(n-1,i if x<=GG(i+s-1) else i+s,s//2,x)
def look(x:Real)->Real:
    i=srch(14,0,8192,x)
    return BT(i) if x<=GG(i) else 0
def dU(x:Real,y:Real,z:Real,h:Real)->Real:
    return (abs(x)+h)**2+(abs(y)+h)**2+(abs(z)+h)**2
def dL(x:Real,y:Real,z:Real,h:Real)->Real:
    return max(abs(x)-h,0)**2+max(abs(y)-h,0)**2+max(abs(z)-h,0)**2
def sing(t:Real,l:Real,u:Real)->Real:
    return t/sqrt(u) if 0<=t else t/sqrt(l)
spi=sqrt(pi)
def UL(w:Real,x:Real,y:Real,z:Real,h:Real)->Real:
    def tm(j:Nat)->Real:
        m=1/sqrt(w+vv(j))
        return qq(j)*(2*m/spi*look(m**2*dU(x-PP(j,0),y-PP(j,1),z-PP(j,2),h)))
    return sum(tm(j) for j in range(30))-1/sqrt(2*pi*w)
def cell(e:Real,x:Real,y:Real,z:Real,h:Real)->Nat:
    @table(10)
    def fl(i:Nat)->Real:
        return exp(bb(i)-aa(i)*dU(x-CC(i,0),y-CC(i,1),z-CC(i,2),h))
    @table(10)
    def fu(i:Nat)->Real:
        return exp(bb(i)-aa(i)*dL(x-CC(i,0),y-CC(i,1),z-CC(i,2),h))
    sl=sum(fl(i) for i in range(10))
    su=sum(fu(i) for i in range(10))
    @table(10)
    def pl(i:Nat)->Real:
        return fl(i)/(su-fu(i)+fl(i))
    @table(10)
    def pm(i:Nat)->Real:
        return (fl(i)+fu(i))/(sl+su)
    mx=sum(pm(i)*aa(i)*(x-CC(i,0)) for i in range(9))
    my=sum(pm(i)*aa(i)*(y-CC(i,1)) for i in range(9))
    mz=sum(pm(i)*aa(i)*(z-CC(i,2)) for i in range(9))
    @table(9)
    def rl(i:Nat)->Real:
        return dL(x-RR(i,0),y-RR(i,1),z-RR(i,2),h)
    return 1 if sum(0 if 0<rl(i) or 0<=pl(i)*zz(i)-ZZ(i) else 1 for i in range(9))==0 and e<=sum(fu(i)/(sl-fl(i)+fu(i))*(ll(i)-dU(aa(i)*(x-CC(i,0))-mx,aa(i)*(y-CC(i,1))-my,aa(i)*(z-CC(i,2))-mz,aa(i)*h)/2) for i in range(10))+sum(sing(pl(i)*zz(i)-ZZ(i),rl(i),dU(x-RR(i,0),y-RR(i,1),z-RR(i,2),h)) for i in range(9))+UL(exp(sum(pm(i)*oo(i) for i in range(10))),x,y,z,h) else 0
def tree(n:Nat,e:Real,x:Real,y:Real,z:Real,h:Real)->Nat:
    return 1 if n==0 else 0 if cell(e,x,y,z,h)==1 else sum(tree(n-1,e,x-h/2 if i%2==0 else x+h/2,y-h/2 if i//2%2==0 else y+h/2,z-h/2 if i//4==0 else z+h/2,h/2) for i in range(8))

assert all(0<ga(p) for p in range(86))
@table(86,86)
def SS(p:Nat,q:Nat)->Real:
    return prod(qm_overlap(ga(p),gc(p,k),0,ga(q),gc(q,k),0) for k in range(3))
@table(86,86)
def KK(p:Nat,q:Nat)->Real:
    return prod(qm_product(ga(p),gc(p,k),0,ga(q),gc(q,k),0,0) for k in range(3))
@table(86,86,3)
def PC(p:Nat,q:Nat,k:Nat)->Real:
    return (ga(p)*gc(p,k)+ga(q)*gc(q,k))/(ga(p)+ga(q))
def TT(p:Nat,q:Nat)->Real:
    return sum(prod(qm_slopes(ga(p),gc(p,j),0,ga(q),gc(q,j),0) if j==k else qm_overlap(ga(p),gc(p,j),0,ga(q),gc(q,j),0) for j in range(3))/2 for k in range(3))
def VN(p:Nat,q:Nat,a:Nat)->Real:
    return 2*pi/(ga(p)+ga(q))*(KK(p,q)*boys(0,(ga(p)+ga(q))*sum((PC(p,q,k)-RR(a,k))**2 for k in range(3))))
def ER(p:Nat,q:Nat,r:Nat,s:Nat)->Real:
    a=ga(p)+ga(q)
    b=ga(r)+ga(s)
    return 2*pi**2*sqrt(pi/(a+b))/(a*b)*(KK(p,q)*(KK(r,s)*boys(0,a*b/(a+b)*sum((PC(p,q,k)-PC(r,s,k))**2 for k in range(3)))))
@table(11,11)
def WW(i:Nat,j:Nat)->Real:
    return sum(co(j,p)*sum(SS(p,q)*co(i,q) for q in range(86)) for p in range(86))-sum(WW(k,j)*WW(k,i)/WW(k,k) for k in range(i))
@table(11,86)
def UU(i:Nat,p:Nat)->Real:
    return (co(i,p)-sum(WW(k,i)/sqrt(WW(k,k))*UU(k,p) for k in range(i)))/sqrt(WW(i,i))
assert all(0<WW(i,i) for i in range(11))
@table(86,86)
def DM(p:Nat,q:Nat)->Real:
    return sum(UU(i,p)*UU(i,q) for i in range(11))
def CF(p:Nat,q:Nat,r:Nat,s:Nat)->Real:
    return (DM(p,q)+DM(p,q))*(DM(r,s)+DM(r,s))-DM(p,s)*DM(q,r)-DM(p,s)*DM(q,r)
assert ENN+sum((DM(p,q)+DM(p,q))*(TT(p,q)-sum(ZZ(a)*VN(p,q,a) for a in range(9))) for p in range(86) for q in range(86))+sum(sum((CF(p,q,r,s)+CF(p,q,s,r))*ER(p,q,r,s) for s in range(r))+CF(p,q,r,r)*ER(p,q,r,r) for p in range(86) for q in range(86) for r in range(86))/2 < -110.1127

assert -184.277 <= show(22*(-3.192020)+ENN-DD-2*TR)
assert tree(26,-3.192020,0,0,0,256)==0
```

The certificate's arrays, by value or by size: aa: 10; bb: 10; zz: 10; oo: 10; nn = [1, 1, 1, 1, 0, 0, 0, 0, 0, 0]; CC: 10 × 3; qq: 30; vv: 30; PP: 30 × 3; ga: 86; gc: 86 × 3; co: 11 × 86.

The calls to `show` printed:

```text
[-184.2763204771786180159332 +/- 4.22e-23]
```

## Proof

Comments that start with `-->` or `/->` are Lean's own output: what is new in the first goal and its hypotheses before the next tactic, apart from very long entries. In them, … is a subterm that hasn't changed since that goal or hypothesis was last shown.

```lean
-- Left out here: 1282 repetitive declarations (Config, unit, unitOf, …, pt_ap).
section
open QM Numerics Finset
lemma nuc_eq : nuclei=nucleiOf 9 ZZ RR := rfl
lemma nsq (x:Space) : ‖x‖^2=x 0^2+x 1^2+x 2^2 := by simp [EuclideanSpace.norm_sq_eq,Fin.sum_univ_three]
lemma nuc_sum (y:Space) : (nuclei.map fun n=>n.1/‖y-n.2‖).sum=∑ a∈range 9,ZZ a/‖y-pt (RR a)‖ := by
 rw [nuc_eq,sum_nucleiOf];rfl
lemma nuc_rep : nuclearRepulsion nuclei=ENN := by rw [nuc_eq,nuclearRepulsion_nucleiOf];rfl
end

-- Module I
section
open QM Numerics Finset
noncomputable section
def fF (i:ℕ) (x:Space) := Real.exp (bb i-aa i*‖x-pt (CC i)‖^2)
def fS (x:Space) := ∑i∈range 10,fF i x
def fP (i x) := fF i x/fS x
def fK (i:ℕ) (k:Fin 3) (x:Space) := aa i*(x k-pt (CC i) k)
def fM (k x) := ∑i∈range 10,fP i x*fK i k x
def fI (x) := ∑k,∑i∈range 10,fP i x*(fK i k x-fM k x)^2
def chi (i:ℕ) (x:Space) := Real.exp (2⁻¹*(bb i-aa i*‖x-pt (CC i)‖^2-Real.log (fS x)))
def fV (x:Space) := fI x/2-∑i∈range 10,fP i x*(ll i+zz i/‖x-pt (RR i)‖)
end
lemma Fp (i x) : 0<fF i x := Real.exp_pos _
lemma Sp (x) : 0<fS x := sum_pos (fun i _=>Fp i x) (by simp)
lemma Pp (i x) : 0≤fP i x := (div_pos (Fp i x) (Sp x)).le
lemma Ps (x) : ∑i∈range 10,fP i x=1 := by unfold fP;rw [←sum_div];/-> ⊢ (∑ i ∈ range 10, fF i x) / fS x = 1 -/ exact div_self (Sp x).ne'
lemma P1 {i} (h:i∈range 10) (x) : fP i x≤1 := Ps x ▸ single_le_sum (fun i _=>Pp i x) h
lemma chi2 (i x) : chi i x^2=fP i x := by
 rw [fP,←Real.exp_log (Sp x),fF,←Real.exp_sub,chi,sq,←Real.exp_add];congr 1;/-> ⊢ 2⁻¹ * (bb i - aa i * ‖x - pt (CC i)‖ ^ 2 - Real.log (fS x)) + 2⁻¹ * (bb i - aa i * ‖x - pt (CC i)‖ ^ 2 - Real.log (fS x)) = bb i - aa i * ‖x - pt (CC i)‖ ^ 2 - Real.log (fS x) -/ ring
lemma nsm (c:Space) : ContDiff ℝ (⊤:ℕ∞) fun x:Space=>‖x-c‖^2 := (contDiff_id.sub contDiff_const).norm_sq ℝ
lemma chis (i) : ContDiff ℝ (⊤:ℕ∞) (chi i) := by
 have h (i) : ContDiff ℝ (⊤:ℕ∞) fun x:Space=>bb i-aa i*‖x-pt (CC i)‖^2 := contDiff_const.sub (contDiff_const.mul (nsm _))
 exact (contDiff_const.mul ((h i).sub ((ContDiff.sum fun j _=>(h j).exp).log fun x=>(Sp x).ne'))).exp
lemma chid (i k x) : pd (unit k) (chi i) x= -chi i x*(fK i k x-fM k x) := by
 have h (i) := (((hasFDerivAt_sub_const (𝕜:=ℝ) (x:=x) (pt (CC i))).norm_sq).const_mul (aa i)).const_sub (bb i)
 --> h : ∀ (i : ℕ), HasFDerivAt (fun x => bb i - aa i * ‖x - pt (CC i)‖ ^ 2) (-(aa i • 2 • (innerSL ℝ) (x - pt (CC i)) ∘SL ContinuousLinearMap.id ℝ Space)) x
 have g := (((h i).fun_sub ((HasFDerivAt.fun_sum (u:=range 10) fun j _=>(h j).exp).log (Sp x).ne')).const_mul 2⁻¹).exp
 refine (pd_of_hasFDerivAt g).trans ?_
 simp [unit,EuclideanSpace.inner_single_right,chi,fM,fK,fP,fS,fF,sum_range_succ]
 generalize Real.exp (2⁻¹*_)=E
 --> E : ℝ  ⊢ (long)
 simp only [div_eq_mul_inv]
 generalize (_+_:ℝ)⁻¹=S
 --> S : ℝ  ⊢ (long)
 ring
lemma chil {i} (h:i∈range 10) : Slow (chi i) :=
 ⟨(chis i).continuous.measurable,1,1,fun x=>by
  --> ⊢ |chi i x| ≤ 1 * (1 + ‖x‖) ^ 1
  have : |chi i x|≤1 := (sq_le_one_iff_abs_le_one _).1 (chi2 i x ▸ P1 h x)
  simp only [pow_one,one_mul];/-> ⊢ |chi i x| ≤ 1 + ‖x‖ -/ linarith [norm_nonneg x]⟩
lemma Vw : Weight fV := by
 have h (i:Fin 10) : Slow (fun x=>fP i x) := by
  have:=chil (mem_range.2 i.2)
  --> this : Slow (chi ↑i)
  simp only [←chi2];/-> ⊢ Slow fun x => chi (↑i) x ^ 2 -/ fun_prop
 have g (p:Fin 10→Space→ℝ) (hp:∀i,Slow (p i)) : Weight fun x=>(∑k,∑i,p i x*(fK i k x-∑j,p j x*fK j k x)^2)/2-∑i,p i x*(ll i+zz i/‖x-pt (RR i)‖) := by
  unfold fK;/-> ⊢ Weight fun x => (∑ k, ∑ i, p i x * (aa ↑i * (x.ofLp k - (pt (CC ↑i)).ofLp k) - ∑ j, p j x * (aa ↑j * (x.ofLp k - (pt (CC ↑j)).ofLp k))) ^ 2) / 2 - … -/ fun_prop
 unfold fV fI fM
 --> ⊢ Weight fun x => (∑ k, ∑ i ∈ range 10, fP i x * (fK i k x - ∑ i ∈ range 10, fP i x * fK i k x) ^ 2) / 2 - ∑ i ∈ range 10, fP i x * (ll i + zz i / ‖x - pt (RR i)‖)
 simp only [Finset.sum_range]
 --> ⊢ Weight fun x => (∑ x_1, ∑ i, fP (↑i) x * (fK (↑i) x_1 x - ∑ i, fP (↑i) x * fK (↑i) x_1 x) ^ 2) / 2 - ∑ i, fP (↑i) x * (ll ↑i + zz ↑i / ‖x - pt (RR ↑i)‖)
 exact g _ h
noncomputable def orb (i:ℕ) (x:Space) := chi i x*hydrogenState (zz i) (0,0,0) (x-pt (RR i))
noncomputable def wt (i:ℕ) := (ll i+zz i^2/2)*nn i
lemma oneB (hz:∀i∈range 10,0<zz i ∧ nn i≤1) (u) (hu:Test u) : 0*∫y,u y^2≤form₁ fV u u+∑i∈range 10,wt i*(∫y,orb i y*u y)^2 := by
 obtain ⟨g,hg⟩ : ∃g:ℕ→Space→ℝ,∀i,g i=fun x=>chi i x*u x := ⟨_,fun _=>rfl⟩
 have t (i) : Test (g i) := hg i ▸ hu.smooth_mul (chis i)
 let J (i x) := (∑k,pd (unit k) (g i) x*pd (unit k) (g i) x/2+ -zz i/‖x-pt (RR i)‖*(g i x*g i x))-ll i*g i x^2
 have e : form₁ fV u u=∑i∈range 10,∫x,J i x := by
  rw [←integral_finsetSum _ (fun i _=>by have:=(t i).trial;unfold J;/-> i : ℕ;  x✝ : i ∈ range 10;  this : Trial (g i)  ⊢ Integrable (fun x => ∑ k, pd (unit k) (g i) x * pd (unit k) (g i) x / 2 + -zz i / ‖x - pt (RR i)‖ * (g i x * g i x) - ll i * g i x ^ 2) volume -/ fun_prop)]
  --> ⊢ form₁ fV u u = ∫ (a : Space), ∑ i ∈ range 10, J i a
  refine integral_congr_ae (.of_forall fun x=>?_)
  --> x : Space
  --> ⊢ (fun x => ∑ k, pd (unit k) u x * pd (unit k) u x / 2 + fV x * (u x * u x)) x = (fun a => ∑ i ∈ range 10, J i a) x
  have m (k) := ims (range 10) (χ:=chi) (fun i _=>(chis i).differentiable (by simp) x) (by simp only [chi2,Ps,implies_true]) (hu.differentiable x) (unit k)
  --> m : ∀ (k : Fin 3), ∑ a ∈ range 10, pd (unit k) (fun y => chi a y * u y) x ^ 2 = pd (unit k) u x ^ 2 + (∑ a ∈ range 10, pd (unit k) (chi a) x ^ 2) * u x ^ 2
  simp only [chid,mul_pow,neg_sq,←hg] at m
  --> m : ∀ (k : Fin 3), ∑ x_1 ∈ range 10, pd (unit k) (g x_1) x ^ 2 = pd (unit k) u x ^ 2 + (∑ x_1 ∈ range 10, chi x_1 x ^ 2 * (fK x_1 k x - fM k x) ^ 2) * u x ^ 2
  have v (i) : g i x=chi i x*u x := by rw [hg]
  simp only [J,fV,fI,←chi2,v,Fin.sum_univ_three,sum_range_succ,sum_range_zero] at m ⊢
  linear_combination -(m 0+m 1+m 2)/2
 rw [e,zero_mul,←sum_add_distrib]
 --> ⊢ 0 ≤ ∑ x ∈ range 10, ((∫ (x_1 : Space), J x x_1) + wt x * (∫ (y : Space), orb x y * u y) ^ 2)
 refine sum_nonneg fun i hi=>?_
 --> i : ℕ;  hi : i ∈ range 10  ⊢ 0 ≤ (∫ (x : Space), J i x) + wt i * (∫ (y : Space), orb i y * u y) ^ 2
 have tt:=(t i).trial
 --> tt : Trial (g i)
 have a : ∫x,J i x=form₁ (fun x=> -zz i/‖x-pt (RR i)‖) (g i) (g i)-ll i*∫x,g i x^2 := by
  unfold J;rw [integral_sub (by fun_prop) (by fun_prop),integral_const_mul];/-> ⊢ (∫ (a : Space), ∑ k, pd (unit k) (g i) a * pd (unit k) (g i) a / 2 + -zz i / ‖a - pt (RR i)‖ * (g i a * g i a)) - ll i * ∫ (a : Space), g i a ^ 2 = … -/ rfl
 have b : ∫y,orb i y*u y=∫y,hydrogenState (zz i) (0,0,0) (y-pt (RR i))*g i y := by
  congr 1;ext y;simp only [orb,hg];/-> y : Space  ⊢ chi i y * … * u y = hydrogenState (zz i) (0, 0, 0) (y - pt (RR i)) * (chi i y * u y) -/ ring
 have c:=hydrogen_shells (hz i hi).1 (pt (RR i)) (nn i) (t i)
 --> c : (bohrLevel (zz i) (nn i) * ∫ (x : Space), g i x ^ 2) - ∑ q ∈ hydrogenShells (nn i), (bohrLevel (zz i) (nn i) - bohrLevel (zz i) (q.2.2 + q.1)) * (∫ (x : Space), hydrogenState (zz i) q (x - pt (RR i)) * g i x) ^ 2 ≤ form₁ (fun x => -zz i / ‖x - pt (RR i)‖) (g i) (g i)
 rw [a,b]
 --> ⊢ 0 ≤ (form₁ (fun x => -zz i / ‖x - pt (RR i)‖) (g i) (g i) - ll i * ∫ (x : Space), g i x ^ 2) + wt i * (∫ (y : Space), hydrogenState (zz i) (0, 0, 0) (y - pt (RR i)) * g i y) ^ 2
 have s0 : hydrogenShells 0=∅ := by simp [hydrogenShells]
 rcases Nat.le_one_iff_eq_zero_or_eq_one.1 (hz i hi).2 with n|n <;> simp [n,sum_hydrogenShells,bohrLevel,wt,ll] at c ⊢ <;> linarith
lemma manyB (hz:∀i∈range 10,0<zz i ∧ nn i≤1) (ψ:Config 22→ℝ) (t:Test ψ) (p:Pauli 11 ψ) :
 -TR*(∫x,ψ x^2)+ -TR*(∫x,ψ x^2)≤∑i,((∫x,gradSqOf i ψ x)/2+∫x,fV (x i)*ψ x^2) := by
 have m : (0,0,0)∈hydrogenShells 1 := by simp [hydrogenShells]
 have tr (i) (hi:i∈range 10) : Trial fun x=>hydrogenState (zz i) (0,0,0) (x-pt (RR i)) := by
  have:=trial_hydrogenState (hz i hi).1 m
  --> this : Trial (hydrogenState (zz i) (0, 0, 0))
  first | exact this.translate _ | fun_prop
 have w (i) (hi:i∈range 10) : 0≤wt i := by
  rcases Nat.le_one_iff_eq_zero_or_eq_one.1 (hz i hi).2 with n|n <;> simp [wt,ll,n]
  --> n : nn i = 1  ⊢ 0 ≤ -(zz i / (1 + 1)) ^ 2 / 2 + zz i ^ 2 / 2
  nlinarith [sq_nonneg (zz i)]
 have r (f g:Space→ℝ) (a:Slow f) (b:Trial g) : Rapid fun x=>f x*g x := by fun_prop
 have r2 (g:Space→ℝ) (b:Trial g) : Integrable fun x=>g x^2 := by fun_prop
 have f (s) := filling_squares (f:=orb) s (by norm_num) p t Vw (fun i hi=>r _ _ (chil hi) (tr i hi)) w (oneB hz)
 --> f : ∀ (s : ℕ), (↑(spinCount 22 11 s) * 0 - ∑ a ∈ range 10, wt a * ∫ (y : Space), orb a y ^ 2) * ∫ (x : Config 22), ψ x ^ 2 ≤ ∑ i with spin 11 i = s, ((∫ (x : Config 22), gradSqOf i ψ x) / 2 + ∫ (x : Config 22), fV (x i) * ψ x ^ 2)
 have b : ∑i∈range 10,wt i*∫y,orb i y^2≤TR := by
  refine sum_le_sum fun i hi=>mul_le_of_le_one_right (w i hi) ?_
  --> i : ℕ;  hi : i ∈ range 10  ⊢ ∫ (y : Space), orb i y ^ 2 ≤ 1
  have o:=hydrogenState_orthonormal (hz i hi).1 m m
  --> o : ∫ (x : Space), hydrogenState (zz i) (0, 0, 0) x * hydrogenState (zz i) (0, 0, 0) x = if (0, 0, 0) = (0, 0, 0) then 1 else 0
  simp only [if_true,←sq] at o
  --> o : ∫ (x : Space), hydrogenState (zz i) (0, 0, 0) x ^ 2 = 1
  rw [←integral_sub_right_eq_self _ (pt (RR i))] at o
  --> o : ∫ (x : Space), hydrogenState (zz i) (0, 0, 0) (x - pt (RR i)) ^ 2 ∂volume = 1
  rw [←o]
  --> ⊢ ∫ (y : Space), orb i y ^ 2 ≤ ∫ (x : Space), hydrogenState (zz i) (0, 0, 0) (x - pt (RR i)) ^ 2 ∂volume
  refine integral_mono_of_nonneg (.of_forall fun _=>sq_nonneg _) (r2 _ (tr i hi)) (.of_forall fun x=>?_)
  --> x : Space
  --> ⊢ (fun y => orb i y ^ 2) x ≤ (fun x => hydrogenState (zz i) (0, 0, 0) (x - pt (RR i)) ^ 2) x
  simp only [orb,mul_pow,chi2]
  --> ⊢ fP i x * … ≤ hydrogenState (zz i) (0, 0, 0) (x - pt (RR i)) ^ 2
  exact mul_le_of_le_one_left (sq_nonneg _) (P1 hi x)
 refine add_spins (le_trans ?_ (f 0)) (le_trans ?_ (f 1)) <;> exact mul_le_mul_of_nonneg_right (by linarith) (integral_nonneg fun _=>sq_nonneg _)
end

-- Module L
def L.Facts : Prop :=
  (∀ «i» : ℕ, «i» < (10 : ℕ) → (((0 : ℝ) ≤ (Numerics.«aa» «i»)) ∧ ((0 : ℝ) < (Numerics.«zz» «i»)))) ∧
  (∀ «i» : ℕ, «i» < (30 : ℕ) → (((0 : ℝ) ≤ (Numerics.«qq» «i»)) ∧ ((0 : ℝ) < (Numerics.«vv» «i»)))) ∧
  (∀ «i» : ℕ, «i» < (9 : ℕ) → (((0.05 : ℝ) ≤ (Numerics.«aa» «i»)) ∧ (((Numerics.«aa» «i») ≤ (9 : ℝ)) ∧ (((Numerics.«bb» «i») ≤ (20 : ℝ)) ∧ (((-(100 : ℝ)) ≤ (Numerics.«ll» «i»)) ∧ (((0 : ℝ) ≤ (Numerics.«ZZ» «i»)) ∧ (((Numerics.«ZZ» «i») ≤ (7 : ℝ)) ∧ (∀ «k» : ℕ, «k» < (3 : ℕ) → (((|(Numerics.«CC» «i» «k»)|) ≤ (10 : ℝ)) ∧ ((|(Numerics.«RR» «i» «k»)|) ≤ (10 : ℝ))))))))))) ∧
  (((Numerics.«aa» (9 : ℕ)) = (0 : ℝ)) ∧ (((Numerics.«bb» (9 : ℕ)) = (0 : ℝ)) ∧ ((-(0.05 : ℝ)) ≤ (Numerics.«ll» (9 : ℕ))))) ∧
  (∀ «i» : ℕ, «i» < (10 : ℕ) → ((Numerics.«nn» «i») ≤ (1 : ℕ))) ∧
  True
section
open QM Numerics Finset
noncomputable def fU (w:ℝ) (x:Space) := ∑a∈range 30,qq a*softCoulomb (1/√(w+vv a)) ‖x-pt (PP a)‖-1/√(2*Real.pi*w)
def Good (e:ℝ) (X:Space) := ∃w>0,e≤ -fV X-∑a∈range 9,ZZ a/‖X-pt (RR a)‖+fU w X
def InB (X:Space) (x y z h:ℝ) := |X 0-x|≤h ∧ |X 1-y|≤h ∧ |X 2-z|≤h
lemma squ {a b h:ℝ} (H:|a-b|≤h) : a^2≤(|b|+h)^2 := by
 rw [←sq_abs a];gcongr;linarith [abs_sub_abs_le_abs_sub a b]
lemma sql {a b h:ℝ} (H:|a-b|≤h) : max (|b|-h) 0^2≤a^2 := by
 rw [←sq_abs a];gcongr;/-> ⊢ max (|b| - h) 0 ≤ |a| -/ exact max_le (by linarith [abs_sub_abs_le_abs_sub b a,abs_sub_comm a b]) (abs_nonneg _)
lemma InB.u {X x y z h} (H:InB X x y z h) (c) : ‖X-pt c‖^2≤dU (x-c 0) (y-c 1) (z-c 2) h := by
 rw [nsq];/-> ⊢ (X - pt c).ofLp 0 ^ 2 + (X - pt c).ofLp 1 ^ 2 + (X - pt c).ofLp 2 ^ 2 ≤ dU (x - c 0) (y - c 1) (z - c 2) h -/ refine add_le_add_three (squ ?_) (squ ?_) (squ ?_) <;> simp [pt_ap,H.1,H.2.1,H.2.2]
lemma InB.l {X x y z h} (H:InB X x y z h) (c:ℕ→ℝ) : dL (x-c 0) (y-c 1) (z-c 2) h≤‖X-pt c‖^2 := by
 rw [nsq];/-> ⊢ dL (x - c 0) (y - c 1) (z - c 2) h ≤ (X - pt c).ofLp 0 ^ 2 + (X - pt c).ofLp 1 ^ 2 + (X - pt c).ofLp 2 ^ 2 -/ refine add_le_add_three (sql ?_) (sql ?_) (sql ?_) <;> simp [pt_ap,H.1,H.2.1,H.2.2]
lemma varle (k x m) : ∑i∈range 10,fP i x*(fK i k x-fM k x)^2≤∑i∈range 10,fP i x*(fK i k x-m)^2 := by
 have e (m:ℝ) : ∑i∈range 10,fP i x*(fK i k x-m)^2=∑i∈range 10,fP i x*fK i k x^2-2*m*fM k x+m^2*∑i∈range 10,fP i x := by
  simp only [fM,sum_range_succ,sum_range_zero];ring
 rw [e,e,Ps];/-> ⊢ ∑ i ∈ range 10, fP i x * fK i k x ^ 2 - 2 * fM k x * fM k x + fM k x ^ 2 * 1 ≤ ∑ i ∈ range 10, fP i x * fK i k x ^ 2 - 2 * m * fM k x + m ^ 2 * 1 -/ nlinarith [sq_nonneg (m-fM k x)]
lemma good_of (F:L.Facts) {e X A B C} (a b c w:ℝ) (hw:0<w) (he:e≤A+B+C)
 (hA:A≤∑i∈range 10,fP i X*(ll i-((fK i 0 X-a)^2+(fK i 1 X-b)^2+(fK i 2 X-c)^2)/2))
 (hB:B≤∑i∈range 9,(fP i X*zz i-ZZ i)/‖X-pt (RR i)‖) (hC:C≤fU w X) : Good e X := by
 refine ⟨w,hw,?_⟩
 --> ⊢ e ≤ -fV X - ∑ a ∈ range 9, ZZ a / ‖X - pt (RR a)‖ + fU w X
 have v:=add_le_add_three (varle 0 X a) (varle 1 X b) (varle 2 X c)
 --> v : ∑ i ∈ range 10, fP i X * (fK i 0 X - fM 0 X) ^ 2 + ∑ i ∈ range 10, fP i X * (fK i 1 X - fM 1 X) ^ 2 + ∑ i ∈ range 10, fP i X * (fK i 2 X - fM 2 X) ^ 2 ≤ ∑ i ∈ range 10, fP i X * (fK i 0 X - a) ^ 2 + ∑ i ∈ range 10, fP i X * (fK i 1 X - b) ^ 2 + ∑ i ∈ range 10, fP i X * (fK i 2 X - c) ^ 2
 have p:=mul_nonneg (Pp 9 X) (div_nonneg (F.1 9 (by simp)).2.le (norm_nonneg (X-pt (RR 9))))
 --> p : 0 ≤ fP 9 X * (zz 9 / ‖X - pt (RR 9)‖)
 simp only [fV,fI,Fin.sum_univ_three,sum_range_succ,sum_range_zero] at hA hB v ⊢
 --> hB : B ≤ 0 + (fP 0 X * zz 0 - ZZ 0) / ‖X - pt (RR 0)‖ + (fP 1 X * zz 1 - ZZ 1) / ‖X - pt (RR 1)‖ + (fP 2 X * zz 2 - ZZ 2) / ‖X - pt (RR 2)‖ + (fP 3 X * zz 3 - ZZ 3) / ‖X - pt (RR 3)‖ + (fP 4 X * zz 4 - ZZ 4) / ‖X - pt (RR 4)‖ + (fP 5 X * zz 5 - ZZ 5) / ‖X - pt (RR 5)‖ + (fP 6 X * zz 6 - ZZ 6) / ‖X - pt (RR 6)‖ + (fP 7 X * zz 7 - ZZ 7) / ‖X - pt (RR 7)‖ + (fP 8 X * zz 8 - ZZ 8) / ‖X - pt (RR 8)‖
 --> ⊢ (long)
 linear_combination he+hA+hB+hC+v/2+p
lemma lookle (x) : look x≤boys 0 x := by
 unfold look;dsimp only;split_ifs with h
 --> h : x ≤ GG (srch 14 0 8192 x)  ⊢ BT (srch 14 0 8192 x) ≤ boys 0 x
 exacts [boys_antitone 0 h,boys_nonneg _ _]
lemma pbd {X} {l u:ℕ→ℝ} (p:∀i,0<l i) (hl:∀i∈range 10,l i≤fF i X) (hu:∀i∈range 10,fF i X≤u i) {i} (hi:i∈range 10) :
 l i/(∑j∈range 10,u j-u i+l i)≤fP i X ∧ fP i X≤u i/(∑j∈range 10,l j-l i+u i) := by
 have a:=single_le_sum (fun j h=>sub_nonneg.2 (hl j h)) hi
 --> a : fF i X - l i ≤ ∑ x ∈ range 10, (fF x X - l x)
 have b:=single_le_sum (fun j h=>sub_nonneg.2 (hu j h)) hi
 --> b : u i - fF i X ≤ ∑ x ∈ range 10, (u x - fF x X)
 have c:=single_le_sum (fun j _=>(p j).le) hi
 --> c : l i ≤ ∑ x ∈ range 10, l x
 rw [sum_sub_distrib,←fS] at a b
 --> a : fF i X - l i ≤ fS X - ∑ x ∈ range 10, l x;  b : u i - fF i X ≤ ∑ x ∈ range 10, u x - fS X
 have:=p i;have:=hl i hi;have:=hu i hi;have:=Fp i X
 --> this✝² : 0 < l i;  this✝¹ : l i ≤ fF i X;  this✝ : fF i X ≤ u i;  this : 0 < fF i X
 unfold fP
 --> ⊢ … ≤ fF i X / fS X ∧ fF i X / fS X ≤ …
 constructor <;> rw [div_le_div_iff₀ (by linarith) (by linarith)] <;> nlinarith
lemma cell_ok (F:L.Facts) {e X x y z h} (N:∀i,X≠pt (RR i)) (H:InB X x y z h) (c:cell e x y z h=1) : Good e X := by
 unfold cell at c
 extract_lets fl fu sl su pl pm mx my mz rl at c
 --> fl fu : ℕ → ℝ;  sl su : ℝ;  pl pm : ℕ → ℝ;  mx my mz : ℝ;  rl : ℕ → ℝ
 --> c : (if (∑ i ∈ range 9, if 0 < rl i ∨ 0 ≤ pl i * zz i - ZZ i then 0 else 1) = 0 ∧ e ≤ ∑ i ∈ range 10, fu i / (sl - fl i + fu i) * (ll i - dU (aa i * (x - CC i 0) - mx) (aa i * (y - CC i 1) - my) (aa i * (z - CC i 2) - mz) (aa i * h) / 2) + ∑ i ∈ range 9, sing (pl i * zz i - ZZ i) (rl i) (dU (x - RR i 0) (y - RR i 1) (z - RR i 2) h) + UL (Real.exp (∑ i ∈ range 10, pm i * oo i)) x y z h then 1 else 0) = 1
 obtain ⟨c1,c2⟩:=(Ne.ite_eq_left_iff one_ne_zero).1 c
 --> c1 : (∑ i ∈ range 9, if 0 < rl i ∨ 0 ≤ pl i * zz i - ZZ i then 0 else 1) = 0
 --> c2 : e ≤ ∑ i ∈ range 10, fu i / (sl - fl i + fu i) * (ll i - dU (aa i * (x - CC i 0) - mx) (aa i * (y - CC i 1) - my) (aa i * (z - CC i 2) - mz) (aa i * h) / 2) + ∑ i ∈ range 9, sing (pl i * zz i - ZZ i) (rl i) (dU (x - RR i 0) (y - RR i 1) (z - RR i 2) h) + UL (Real.exp (∑ i ∈ range 10, pm i * oo i)) x y z h
 have a0 (i) (hi:i∈range 10) := F.1 i (by simpa using hi)
 --> a0 : ∀ i ∈ range 10, 0 ≤ aa i ∧ 0 < zz i
 have pb {i} (hi:i∈range 10) := pbd (X:=X) (l:=fl) (u:=fu) (fun _=>Real.exp_pos _)
  (fun j hj=>Real.exp_le_exp.2 (sub_le_sub_left (mul_le_mul_of_nonneg_left (H.u _) (a0 j hj).1) _))
  (fun j hj=>Real.exp_le_exp.2 (sub_le_sub_left (mul_le_mul_of_nonneg_left (H.l _) (a0 j hj).1) _)) hi
 --> pb : ∀ {i : ℕ}, i ∈ range 10 → fl i / (∑ j ∈ range 10, fu j - fu i + fl i) ≤ fP i X ∧ fP i X ≤ fu i / (∑ j ∈ range 10, fl j - fl i + fu i)
 refine good_of F mx my mz (Real.exp (∑i∈range 10,pm i*oo i)) (Real.exp_pos _) c2 (sum_le_sum fun i hi=>?_) (sum_le_sum fun i hi=>?_) ?_
 --> i : ℕ;  hi : i ∈ range 10
 --> ⊢ fu i / (sl - fl i + fu i) * (ll i - dU (aa i * (x - CC i 0) - mx) (aa i * (y - CC i 1) - my) (aa i * (z - CC i 2) - mz) (aa i * h) / 2) ≤ fP i X * (ll i - ((fK i 0 X - mx) ^ 2 + (fK i 1 X - my) ^ 2 + (fK i 2 X - mz) ^ 2) / 2)
 · refine (mul_le_mul_of_nonpos_right (pb hi).2 ?_).trans (mul_le_mul_of_nonneg_left ?_ (Pp _ _))
   --> ⊢ ll i - dU (aa i * (x - CC i 0) - mx) (aa i * (y - CC i 1) - my) (aa i * (z - CC i 2) - mz) (aa i * h) / 2 ≤ 0
   · refine sub_nonpos.2 (le_trans (b:=0) ?_ (by unfold dU;/-> ⊢ 0 ≤ ((|aa i * (x - CC i 0) - mx| + aa i * h) ^ 2 + (|aa i * (y - CC i 1) - my| + aa i * h) ^ 2 + (|aa i * (z - CC i 2) - mz| + aa i * h) ^ 2) / 2 -/ positivity))
     --> ⊢ ll i ≤ 0
     unfold ll;rw [neg_div,neg_nonpos];/-> ⊢ 0 ≤ (zz i / (↑(nn i) + 1)) ^ 2 / 2 -/ positivity
   --> ⊢ ll i - … ≤ ll i - …
   · have k (k:Fin 3) (x m) (b:|X k-x|≤h) : |fK i k X-m-(aa i*(x-CC i k)-m)|≤aa i*h := by
      rw [show fK i k X-m-(aa i*(x-CC i k)-m)=aa i*(X k-x) by rw [fK,pt_ap];ring,abs_mul,abs_of_nonneg (a0 i hi).1]
      --> ⊢ aa i * |X.ofLp k - x| ≤ aa i * h
      exact mul_le_mul_of_nonneg_left b (a0 i hi).1
     exact sub_le_sub_left (div_le_div_of_nonneg_right (add_le_add_three (squ (k 0 _ _ H.1)) (squ (k 1 _ _ H.2.1)) (squ (k 2 _ _ H.2.2))) zero_le_two) _
 --> i : ℕ;  hi : i ∈ range 9
 --> ⊢ sing (pl i * zz i - ZZ i) (rl i) (dU (x - RR i 0) (y - RR i 1) (z - RR i 2) h) ≤ (fP i X * zz i - ZZ i) / ‖X - pt (RR i)‖
 · have hj : i∈range 10 := range_mono (by norm_num) hi
   have r:=norm_sub_pos_iff.2 (N i)
   --> r : 0 < ‖X - pt (RR i)‖
   refine le_trans (b:=(pl i*zz i-ZZ i)/‖X-pt (RR i)‖) ?_ (div_le_div_of_nonneg_right (sub_le_sub_right (mul_le_mul_of_nonneg_right (pb hj).1 (a0 i hj).2.le) _) r.le)
   --> ⊢ … ≤ (pl i * zz i - ZZ i) / ‖X - pt (RR i)‖
   unfold sing;split_ifs with t
   --> t : 0 ≤ pl i * zz i - ZZ i
   --> ⊢ (pl i * zz i - ZZ i) / √(dU (x - RR i 0) (y - RR i 1) (z - RR i 2) h) ≤ (pl i * zz i - ZZ i) / ‖X - pt (RR i)‖
   · exact div_le_div_of_nonneg_left t r (Real.le_sqrt_of_sq_le (H.u _))
   --> t : ¬0 ≤ pl i * zz i - ZZ i
   --> ⊢ (pl i * zz i - ZZ i) / √(rl i) ≤ (pl i * zz i - ZZ i) / ‖X - pt (RR i)‖
   · have q:=((Ne.ite_eq_left_iff zero_ne_one).1 (sum_eq_zero_iff.1 c1 i hi)).resolve_right t
     --> q : 0 < rl i
     exact mul_le_mul_of_nonpos_left (inv_anti₀ (Real.sqrt_pos.2 q) (Real.sqrt_le_iff.2 ⟨r.le,H.l _⟩)) (not_le.1 t).le
 --> ⊢ UL (Real.exp (∑ i ∈ range 10, pm i * oo i)) x y z h ≤ fU (Real.exp (∑ i ∈ range 10, pm i * oo i)) X
 · refine sub_le_sub_right (sum_le_sum fun j hj=>mul_le_mul_of_nonneg_left ?_ (F.2.1 j (by simpa using hj)).1) _
   --> j : ℕ;  hj : j ∈ range 30
   --> ⊢ 2 * (1 / √(Real.exp (∑ i ∈ range 10, pm i * oo i) + vv j)) / spi * look ((1 / √(Real.exp (∑ i ∈ range 10, pm i * oo i) + vv j)) ^ 2 * dU (x - PP j 0) (y - PP j 1) (z - PP j 2) h) ≤ softCoulomb (1 / √(Real.exp (∑ i ∈ range 10, pm i * oo i) + vv j)) ‖X - pt (PP j)‖
   rw [softCoulomb_eq_boys,spi]
   --> ⊢ … / √Real.pi * … ≤ 2 * … / √Real.pi * boys 0 ((1 / √(Real.exp (∑ i ∈ range 10, pm i * oo i) + vv j)) ^ 2 * ‖X - pt (PP j)‖ ^ 2)
   exact mul_le_mul_of_nonneg_left ((lookle _).trans (boys_antitone 0 (mul_le_mul_of_nonneg_left (H.u _) (sq_nonneg _)))) (by positivity)
lemma tree_ok (F:L.Facts) {e X} (N:∀i,X≠pt (RR i)) (n) : ∀x y z h,InB X x y z h→tree n e x y z h=0→Good e X := by
 induction n with
 --> ⊢ ∀ (x y z h : ℝ), InB X x y z h → tree 0 e x y z h = 0 → Good e X
 | zero => intro x y z h H t;rw [tree] at t;/-> x y z h : ℝ;  H : InB X x y z h;  t : (if 0 = 0 then 1 else if cell e x y z h = 1 then 0 else ∑ i ∈ range 8, tree (0 - 1) e (if i % 2 = 0 then x - h / 2 else x + h / 2) (if i / 2 % 2 = 0 then y - h / 2 else y + h / 2) (if i / 4 = 0 then z - h / 2 else z + h / 2) (h / 2)) = 0 -/ simp at t
 | succ n ih =>
  --> ih : ∀ (x y z h : ℝ), InB X x y z h → tree n e x y z h = 0 → Good e X
  --> ⊢ ∀ (x y z h : ℝ), InB X x y z h → tree (n + 1) e x y z h = 0 → Good e X
  intro x y z h H t
  --> x y z h : ℝ;  H : InB X x y z h;  t : tree (n + 1) e x y z h = 0
  by_cases c:cell e x y z h=1
  --> c : cell e x y z h = 1
  · exact cell_ok F N H c
  --> c : ¬cell e x y z h = 1
  rw [tree] at t
  --> t : (if n + 1 = 0 then 1 else if cell e x y z h = 1 then 0 else ∑ i ∈ range 8, tree (n + 1 - 1) e (if i % 2 = 0 then x - h / 2 else x + h / 2) (if i / 2 % 2 = 0 then y - h / 2 else y + h / 2) (if i / 4 = 0 then z - h / 2 else z + h / 2) (h / 2)) = 0
  simp only [c,Nat.add_one_ne_zero,if_false,dite_false,Nat.add_sub_cancel] at t
  --> t : ∑ x_1 ∈ range 8, tree n e (if x_1 % 2 = 0 then x - h / 2 else x + h / 2) (if x_1 / 2 % 2 = 0 then y - h / 2 else y + h / 2) (if x_1 / 4 = 0 then z - h / 2 else z + h / 2) (h / 2) = 0
  have s {a b:ℝ} (H:|a-b|≤h) : ∃i:ℕ,i<2 ∧ |a-(if i=0 then b-h/2 else b+h/2)|≤h/2 := by
   rw [abs_le] at H
   --> H : -h ≤ a - b ∧ a - b ≤ h
   rcases le_total a b with l|l
   --> l : a ≤ b
   · exact ⟨0,by simp,by rw [if_pos rfl,abs_le];/-> ⊢ -(h / 2) ≤ a - (b - h / 2) ∧ a - (b - h / 2) ≤ h / 2 -/ constructor <;> linarith⟩
   --> l : b ≤ a
   · exact ⟨1,by simp,by rw [if_neg one_ne_zero,abs_le];/-> ⊢ -(h / 2) ≤ a - (b + h / 2) ∧ a - (b + h / 2) ≤ h / 2 -/ constructor <;> linarith⟩
  obtain ⟨i,_,a⟩:=s H.1
  --> i : ℕ;  left✝ : i < 2;  a : |X.ofLp 0 - if i = 0 then x - h / 2 else x + h / 2| ≤ h / 2
  obtain ⟨j,_,b⟩:=s H.2.1
  --> j : ℕ;  left✝ : j < 2;  b : |X.ofLp 1 - if j = 0 then y - h / 2 else y + h / 2| ≤ h / 2
  obtain ⟨k,_,d⟩:=s H.2.2
  --> k : ℕ;  left✝ : k < 2;  d : |X.ofLp 2 - if k = 0 then z - h / 2 else z + h / 2| ≤ h / 2
  obtain ⟨m,hm,rfl,rfl,rfl⟩ : ∃m,m<8 ∧ m%2=i ∧ m/2%2=j ∧ m/4=k := ⟨i+2*j+4*k,by omega⟩
  refine ih _ _ _ _ ⟨a,b,d⟩ ?_
  --> ⊢ tree n e (if m % 2 = 0 then x - h / 2 else x + h / 2) (if m / 2 % 2 = 0 then y - h / 2 else y + h / 2) (if m / 4 = 0 then z - h / 2 else z + h / 2) (h / 2) = 0
  exact sum_eq_zero_iff.1 t m (mem_range.2 hm)
lemma far_ok (F:L.Facts) {e X} (he:e≤ -2) (H:¬InB X 0 0 0 256) : Good e X := by
 have d (c:ℕ→ℝ) (h:∀k<3,|c k|≤10) : 200≤‖X-pt c‖ := by
  by_contra! l
  --> l : ‖X - pt c‖ < 200  ⊢ False
  have a (k:Fin 3) : |X k-0|≤256 := by
   have b:=PiLp.norm_apply_le (X-pt c) k
   --> b : ‖(X - pt c).ofLp k‖ ≤ ‖X - pt c‖
   simp [pt_ap] at b ⊢
   --> b : |X.ofLp k - c ↑k| ≤ ‖X - pt c‖  ⊢ |X.ofLp k| ≤ 256
   linarith [h k k.2,abs_sub_abs_le_abs_sub (X k) (c k)]
  exact H ⟨a 0,a 1,a 2⟩
 have ⟨f1,f2,f3,⟨a9,b9,l9⟩,_⟩:=F
 --> f1 : ∀ i < 10, 0 ≤ aa i ∧ 0 < zz i;  f2 : ∀ i < 30, 0 ≤ qq i ∧ 0 < vv i
 --> f3 : ∀ i < 9, 5e-2 ≤ aa i ∧ aa i ≤ 9 ∧ bb i ≤ 20 ∧ -100 ≤ ll i ∧ 0 ≤ ZZ i ∧ ZZ i ≤ 7 ∧ ∀ k < 3, |CC i k| ≤ 10 ∧ |RR i k| ≤ 10
 --> a9 : aa 9 = 0;  b9 : bb 9 = 0;  l9 : -5e-2 ≤ ll 9;  right✝ : (∀ i < 10, nn i ≤ 1) ∧ True
 try simp only [mem_range] at f1 f2 f3
 refine good_of F (A:=∑i∈range 10,-0.05) (B:=∑i∈range 9,-0.05) (C:=0-1) 0 0 0 1 one_pos (by norm_num;linarith) (sum_le_sum fun i hi=>?_) (sum_le_sum fun i hi=>?_) ?_
 --> i : ℕ;  hi : i ∈ range 10
 --> ⊢ -5e-2 ≤ fP i X * (ll i - ((fK i 0 X - 0) ^ 2 + (fK i 1 X - 0) ^ 2 + (fK i 2 X - 0) ^ 2) / 2)
 · have p:=Pp i X
   --> p : 0 ≤ fP i X
   by_cases n:i=9
   --> n : i = 9
   · subst n;have:=P1 hi X;simp [fK,a9];/-> hi : 9 ∈ range 10;  p : 0 ≤ fP 9 X;  this : fP 9 X ≤ 1  ⊢ -5e-2 ≤ fP 9 X * ll 9 -/ nlinarith
   --> n : ¬i = 9
   obtain ⟨a,b,c,l,_,_,k⟩:=f3 i (by have:=mem_range.1 hi;/-> this : i < 10  ⊢ i < 9 -/ omega)
   --> a : 5e-2 ≤ aa i;  b : aa i ≤ 9;  c : bb i ≤ 20;  l : -100 ≤ ll i;  left✝¹ : 0 ≤ ZZ i
   --> left✝ : ZZ i ≤ 7;  k : ∀ k < 3, |CC i k| ≤ 10 ∧ |RR i k| ≤ 10
   have r:=d (CC i) fun j h=>(k j h).1
   --> r : 200 ≤ ‖X - pt (CC i)‖
   have r2 : 40000≤‖X-pt (CC i)‖^2 := by nlinarith
   have y : 2000≤aa i*‖X-pt (CC i)‖^2 := by nlinarith
   have s : fF 9 X≤fS X := single_le_sum (fun j _=>(Fp j X).le) (by simp)
   have q : fP i X≤fF i X := div_le_self (Fp _ _).le (by simpa [fF,a9,b9] using s)
   rw [show (fK i 0 X-0)^2+(fK i 1 X-0)^2+(fK i 2 X-0)^2=aa i*(aa i*‖X-pt (CC i)‖^2) by simp only [nsq,fK,PiLp.sub_apply];/-> ⊢ (aa i * (X.ofLp 0 - (pt (CC i)).ofLp 0) - 0) ^ 2 + (aa i * (X.ofLp 1 - (pt (CC i)).ofLp 1) - 0) ^ 2 + (aa i * (X.ofLp 2 - (pt (CC i)).ofLp 2) - 0) ^ 2 = aa i * (aa i * ((X.ofLp 0 - (pt (CC i)).ofLp 0) ^ 2 + (X.ofLp 1 - (pt (CC i)).ofLp 1) ^ 2 + (X.ofLp 2 - (pt (CC i)).ofLp 2) ^ 2)) -/ ring]
   --> ⊢ -5e-2 ≤ fP i X * (ll i - aa i * (aa i * ‖X - pt (CC i)‖ ^ 2) / 2)
   unfold fF at q
   --> q : fP i X ≤ Real.exp (bb i - aa i * ‖X - pt (CC i)‖ ^ 2)
   generalize aa i*‖X-pt (CC i)‖^2=Y at *
   --> Y : ℝ;  y : 2000 ≤ Y;  q : fP i X ≤ Real.exp (bb i - Y)  ⊢ -5e-2 ≤ fP i X * (ll i - aa i * Y / 2)
   have u:=Real.quadratic_le_exp_of_nonneg (x:=Y-bb i) (by linarith)
   --> u : 1 + (Y - bb i) + (Y - bb i) ^ 2 / 2 ≤ Real.exp (Y - bb i)
   have v : 200*Y≤Real.exp (Y-bb i) := by nlinarith only [u,y,c,sq_nonneg (Y-bb i-1000)]
   rw [←neg_sub,Real.exp_neg,←one_div,le_div_iff₀ (Real.exp_pos _)] at q
   --> q : fP i X * Real.exp (Y - bb i) ≤ 1
   have w : -10*Y≤ll i-aa i*Y/2 := by nlinarith only [l,y,b]
   nlinarith only [q,mul_le_mul_of_nonneg_left v p,mul_le_mul_of_nonneg_left w p]
 --> i : ℕ;  hi : i ∈ range 9  ⊢ -5e-2 ≤ (fP i X * zz i - ZZ i) / ‖X - pt (RR i)‖
 · have j:=mem_range.1 hi
   --> j : i < 9
   obtain ⟨_,_,_,_,_,z,k⟩:=f3 i j
   --> left✝⁴ : 5e-2 ≤ aa i;  left✝³ : aa i ≤ 9;  left✝² : bb i ≤ 20;  left✝¹ : -100 ≤ ll i
   --> left✝ : 0 ≤ ZZ i;  z : ZZ i ≤ 7;  k : ∀ k < 3, |CC i k| ≤ 10 ∧ |RR i k| ≤ 10
   have r:=d (RR i) fun j h=>(k j h).2
   --> r : 200 ≤ ‖X - pt (RR i)‖
   rw [le_div_iff₀ (by linarith)]
   --> ⊢ -5e-2 * ‖X - pt (RR i)‖ ≤ fP i X * zz i - ZZ i
   linarith [mul_nonneg (Pp i X) (f1 i (by omega)).2.le]
 --> ⊢ 0 - 1 ≤ fU 1 X
 · exact sub_le_sub (sum_nonneg fun i hi=>mul_nonneg (f2 i (mem_range.1 hi)).1 (softCoulomb_nonneg (by positivity) _)) (div_le_self zero_le_one (Real.one_le_sqrt.2 (by linarith [Real.pi_gt_three])))
lemma lowerB (F:L.Facts) (e:ℝ) (he:e≤ -2) (T:tree 26 e 0 0 0 256=0) : 22*e+ENN-DD-2*TR≤quantity := by
 have g (X) (N:∀i,X≠pt (RR i)) : Good e X := by
  by_cases H:InB X 0 0 0 256
  --> H : InB X 0 0 0 256
  exacts [tree_ok F N _ _ _ _ _ H T,far_ok F he H]
 have ae : ∀ᵐ X:Space,Good e X := (ae_all_iff.2 fun i=>Measure.ae_ne volume (pt (RR i))).mono g
 have pw : ∀ᵐ x:Config 22,22*e+ENN-DD+∑i,fV (x i)≤(molecule 22 11 nuclei).potential x := by
  filter_upwards [ae_all_iff.2 (ae_particle (N:=22) ae),ae_distinct] with x h n
  --> x : Config 22;  h : ∀ (i : Fin 22), Good e (x i);  n : ∀ (i j : Fin 22), i ≠ j → x i ≠ x j
  choose w hw b using h
  --> w : Fin 22 → ℝ;  hw : ∀ (i : Fin 22), w i > 0
  --> b : ∀ (i : Fin 22), e ≤ -fV (x i) - ∑ a ∈ range 9, ZZ a / ‖x i - pt (RR a)‖ + fU (w i) (x i)
  have o:=(onsager_clouds x hw (range 30) qq (fun a=>pt (PP a)) (v:=vv) fun a h=>(F.2.1 a (by simpa using h)).2).trans
   (sum_le_sum fun i _=>sum_le_sum fun j hj=>softCoulomb_le _ (norm_sub_pos_iff.2 (n i j (mem_Iio.1 hj).ne')))
  --> o : ∑ i, (∑ a ∈ range 30, qq a * softCoulomb (1 / √(w i + vv a)) ‖x i - pt (PP a)‖ - 1 / √(2 * Real.pi * w i)) - (∑ a ∈ range 30, ∑ b ∈ range 30, qq a * softCoulomb (1 / √(vv a + vv b)) ‖pt (PP a) - pt (PP b)‖ * qq b) / 2 ≤ ∑ i, ∑ i_1 < i, 1 / ‖x i - x i_1‖
  have d (a b) : ‖pt (PP a)-pt (PP b)‖^2=∑k∈range 3,(PP a k-PP b k)^2 := by simp [nsq,pt_ap,sum_range_succ]
  simp only [softCoulomb_eq_boys _ ‖pt _-pt _‖,d] at o
  --> o : … - (∑ x ∈ range 30, ∑ x_1 ∈ range 30, qq x * (2 * (1 / √(vv x + vv x_1)) / √Real.pi * boys 0 ((1 / √(vv x + vv x_1)) ^ 2 * ∑ k ∈ range 3, (PP x k - PP x_1 k) ^ 2)) * qq x_1) / 2 ≤ ∑ i, ∑ i_1 < i, 1 / ‖x i - x i_1‖
  change ∑i,fU (w i) (x i)-DD≤_ at o
  --> o : ∑ i, fU (w i) (x i) - DD ≤ ∑ i, ∑ i_1 < i, 1 / ‖x i - x i_1‖
  have s:=sum_le_sum (s:=univ) fun i _=>b i
  --> s : ∑ i, e ≤ ∑ i, (-fV (x i) - ∑ a ∈ range 9, ZZ a / ‖x i - pt (RR a)‖ + fU (w i) (x i))
  simp only [molecule,coulomb,nuc_sum,nuc_rep,sum_add_distrib,sum_sub_distrib,sum_neg_distrib,sum_const,card_univ,Fintype.card_fin,nsmul_eq_mul,Nat.cast_ofNat] at s ⊢
  --> s : 22 * e ≤ -∑ x_1, fV (x x_1) - ∑ x_1, ∑ a ∈ range 9, ZZ a / ‖x x_1 - pt (RR a)‖ + ∑ x_1, fU (w x_1) (x x_1)
  --> ⊢ 22 * e + ENN - DD + ∑ i, fV (x i) ≤ ∑ x_1, ∑ j < x_1, 1 / ‖x x_1 - x j‖ - ∑ x_1, ∑ a ∈ range 9, ZZ a / ‖x x_1 - pt (RR a)‖ + ENN
  linarith
 have R:=regular_molecule 22 11 nuclei
 --> R : Regular (molecule 22 11 nuclei)
 refine R.le_groundEnergy_iff.2 fun ψ t p=>?_
 --> ψ : (Fin 22 → Space) → ℝ;  t : Test ψ;  p : (molecule 22 11 nuclei).Allowed ψ
 --> ⊢ (22 * e + ENN - DD - 2 * TR) * ∫ (x : Fin 22 → Space), ψ x ^ 2 ≤ (molecule 22 11 nuclei).energy ψ
 have m:=manyB (fun i h=>⟨(F.1 i (by simpa using h)).2,F.2.2.2.2.1 i (by simpa using h)⟩) ψ t p
 --> m : (-TR * ∫ (x : Config 22), ψ x ^ 2) + -TR * ∫ (x : Config 22), ψ x ^ 2 ≤ ∑ i, ((∫ (x : Config 22), gradSqOf i ψ x) / 2 + ∫ (x : Config 22), fV (x i) * ψ x ^ 2)
 have W:=R.weight
 --> W : Weight (molecule 22 11 nuclei).potential
 have V:=Vw
 --> V : Weight fV
 have tt:=t.trial
 --> tt : Trial ψ
 have k (i:Fin 22) : Integrable fun x:Config 22=>fV (x i)*ψ x^2 := by fun_prop
 have b : ∫x,(22*e+ENN-DD+∑i,fV (x i))*ψ x^2≤∫x,(molecule 22 11 nuclei).potential x*ψ x^2 :=
  integral_mono_ae (by fun_prop) (by fun_prop) (pw.mono fun x h=>mul_le_mul_of_nonneg_right h (sq_nonneg _))
 generalize 22*e+ENN-DD=C at *
 --> C : ℝ;  pw : ∀ᵐ (x : Config 22), C + ∑ i, fV (x i) ≤ (molecule 22 11 nuclei).potential x
 --> b : ∫ (x : Fin 22 → Space), (C + ∑ i, fV (x i)) * ψ x ^ 2 ≤ …
 --> ⊢ (C - 2 * TR) * ∫ (x : Fin 22 → Space), ψ x ^ 2 ≤ (molecule 22 11 nuclei).energy ψ
 simp only [add_mul,sum_mul] at b
 --> b : ∫ (x : Fin 22 → Space), C * ψ x ^ 2 + ∑ i, fV (x i) * ψ x ^ 2 ≤ …
 rw [integral_add (by fun_prop) (by fun_prop),integral_const_mul,integral_finsetSum _ fun i _=>k i] at b
 --> b : (C * ∫ (a : Fin 22 → Space), ψ a ^ 2) + ∑ i, ∫ (a : Config 22), fV (a i) * ψ a ^ 2 ≤ …
 rw [energy_eq W tt]
 --> ⊢ … ≤ ∑ i, (∫ (x : Config 22), gradSqOf i ψ x) / (2 * (molecule 22 11 nuclei).mass i) + ∫ (x : Fin 22 → Space), (molecule 22 11 nuclei).potential x * ψ x ^ 2
 simp only [show ∀i,(molecule 22 11 nuclei).mass i=1 from fun _=>rfl,mul_one]
 --> ⊢ … ≤ ∑ x, (∫ (x_1 : Config 22), gradSqOf x ψ x_1) / 2 + …
 rw [sum_add_distrib] at m
 --> m : … ≤ ∑ x, (∫ (x_1 : Config 22), gradSqOf x ψ x_1) / 2 + ∑ x, ∫ (x_1 : Config 22), fV (x_1 x) * ψ x_1 ^ 2
 linarith
end

-- Module U
def U.Facts : Prop :=
  (∀ «p» : ℕ, «p» < (86 : ℕ) → ((0 : ℝ) < (Numerics.«ga» «p»))) ∧
  (∀ «i» : ℕ, «i» < (11 : ℕ) → ((0 : ℝ) < (Numerics.«WW» «i» «i»))) ∧
  (((Numerics.«ENN» + (∑ «p» ∈ Finset.range (86 : ℕ), (∑ «q» ∈ Finset.range (86 : ℕ), (((Numerics.«DM» «p» «q») + (Numerics.«DM» «p» «q»)) * ((Numerics.«TT» «p» «q») - (∑ «a» ∈ Finset.range (9 : ℕ), ((Numerics.«ZZ» «a») * (Numerics.«VN» «p» «q» «a»)))))))) + ((∑ «p» ∈ Finset.range (86 : ℕ), (∑ «q» ∈ Finset.range (86 : ℕ), (∑ «r» ∈ Finset.range (86 : ℕ), ((∑ «s» ∈ Finset.range «r», (((Numerics.«CF» «p» «q» «r» «s») + (Numerics.«CF» «p» «q» «s» «r»)) * (Numerics.«ER» «p» «q» «r» «s»))) + ((Numerics.«CF» «p» «q» «r» «r») * (Numerics.«ER» «p» «q» «r» «r»)))))) / (2 : ℝ))) < (-(110.1127 : ℝ))) ∧
  True
section
open QM Numerics Finset
noncomputable def bas (p:ℕ) := gto (ga p) (pt (gc p)) 0
lemma hs0 (p q F) : hermiteSum (ga p) (pt (gc p)) 0 (ga q) (pt (gc q)) 0 F=KK p q*F 0 := by
 have : (![0,0,0]:Fin 3→ℕ)=0 := by decide
 simp [hermiteSum,KK,prod_range_succ,pt_ap,this,mul_assoc]
lemma hc0 (p X) : hermiteCoulomb 0 p 0 X=boys 0 (p*(X 0^2+X 1^2+X 2^2)) := by
 have a (x) : qm_gauss_coefficient 0 0 x=1 := by rw [qm_gauss_coefficient];simp
 have b (x e t) : qm_boys_down 0 0 x e t=t := by rw [qm_boys_down];simp
 simp [hermiteCoulomb_eq,qm_hermite_coulomb,a,b]
lemma tri (n) (c g:ℕ→ℕ→ℝ) (h:∀r s,g r s=g s r) : ∑r∈range n,∑s∈range n,c r s*g r s=∑r∈range n,(∑s∈range r,(c r s+c s r)*g r s+c r r*g r r) := by
 induction n with
 --> ⊢ ∑ r ∈ range 0, ∑ s ∈ range 0, c r s * g r s = ∑ r ∈ range 0, …
 | zero => simp
 | succ n ih =>
  --> ih : ∑ r ∈ range n, ∑ s ∈ range n, c r s * g r s = ∑ r ∈ range n, (∑ s ∈ range r, (c r s + c s r) * g r s + c r r * g r r)
  --> ⊢ ∑ r ∈ range (n + 1), ∑ s ∈ range (n + 1), c r s * g r s = ∑ r ∈ range (n + 1), …
  rw [sum_range_succ,sum_range_succ (fun r=>_+_),←ih]
  --> ⊢ ∑ x ∈ range n, ∑ s ∈ range (n + 1), c x s * g x s + ∑ s ∈ range (n + 1), c n s * g n s = ∑ r ∈ range n, ∑ s ∈ range n, c r s * g r s + (∑ s ∈ range n, (c n s + c s n) * g n s + c n n * g n n)
  simp only [sum_range_succ,sum_add_distrib,add_mul,h n];/-> ⊢ ∑ x ∈ range n, ∑ s ∈ range n, c x s * g x s + ∑ x ∈ range n, c x n * g x n + (∑ x ∈ range n, c n x * g x n + c n n * g n n) = ∑ x ∈ range n, ∑ s ∈ range n, c x s * g x s + (∑ x ∈ range n, c n x * g x n + ∑ x ∈ range n, c x n * g x n + c n n * g n n) -/ ring
lemma upperB (h:U.Facts) : quantity < -110.1127 := by
 obtain ⟨ha,hw,he,_⟩:=h
 --> ha : ∀ p < 86, 0 < ga p;  hw : ∀ i < 11, 0 < WW i i
 --> he : ENN + ∑ p ∈ range 86, ∑ q ∈ range 86, (DM p q + DM p q) * (TT p q - ∑ a ∈ range 9, ZZ a * VN p q a) + (∑ p ∈ range 86, ∑ q ∈ range 86, ∑ r ∈ range 86, (∑ s ∈ range r, (CF p q r s + CF p q s r) * ER p q r s + CF p q r r * ER p q r r)) / 2 < -110.1127
 --> right✝ : True
 have hb : ∀p<86,Trial (bas p) := fun p hp=>by have:=ha p hp;unfold bas;/-> p : ℕ;  hp : p < 86;  this : 0 < ga p  ⊢ Trial (gto (ga p) (pt (gc p)) 0) -/ fun_prop (disch:=assumption)
 have pp {p q} (hp:p∈range 86) (hq:q∈range 86):=add_pos (ha p (mem_range.1 hp)) (ha q (mem_range.1 hq))
 --> pp : ∀ {p q : ℕ}, p ∈ range 86 → q ∈ range 86 → 0 < ga p + ga q
 have ho : Orbitals 11 (combine 86 bas UU) := orbitals_of_gramSchmidt hb SS co WW
  (fun p hp q hq=>by unfold bas;rw [gto_overlap (add_pos (ha p hp) (ha q hq))];/-> p : ℕ;  hp : p < 86;  q : ℕ;  hq : q < 86  ⊢ ∏ k, qm_overlap (ga p) ((pt (gc p)).ofLp k) (0 k) (ga q) ((pt (gc q)).ofLp k) (0 k) = SS p q -/ simp [SS,Finset.prod_range,pt_ap])
  (fun j _ i _=>by rw [WW];try simp only [Finset.sum_attach (range i) (fun k=>WW k j*WW k i/WW k k),Finset.sum_range])
  (fun i p=>by rw [UU];try simp only [Finset.sum_attach (range i) (fun k=>WW k i/√(WW k k)*UU k p),Finset.sum_range]) hw
 obtain ⟨t,p,n⟩:=occupy_spec (N:=22) ho ho rfl
 --> t : Trial (occupy 22 11 (combine 86 bas UU) (combine 86 bas UU))
 --> p : Pauli 11 (occupy 22 11 (combine 86 bas UU) (combine 86 bas UU))
 --> n : ∫ (x : Config 22), occupy 22 11 (combine 86 bas UU) (combine 86 bas UU) x ^ 2 = 1
 have d:=(elements_molecule 22 11 nuclei).density (P:=DM) (Q:=DM) hb ho ho rfl (fun _ _=>rfl) (fun _ _=>rfl)
 refine (regular_molecule 22 11 nuclei).groundEnergy_lt ((smoothable_pauli 11).admits t p) ?_
 --> ⊢ (molecule 22 11 nuclei).energy (occupy 22 11 (combine 86 bas UU) (combine 86 bas UU)) < -110.1127 * ∫ (x : Config 22), occupy 22 11 (combine 86 bas UU) (combine 86 bas UU) x ^ 2
 rw [n,mul_one,←form_self,d,nuc_rep]
 --> ⊢ ENN + ∑ p ∈ range 86, ∑ q ∈ range 86, (DM p q + DM p q) * form₁ (fun y => -(List.map (fun n => n.1 / ‖y - n.2‖) nuclei).sum) (bas p) (bas q) + (∑ p ∈ range 86, ∑ q ∈ range 86, ∑ r ∈ range 86, ∑ s ∈ range 86, ((DM p q + DM p q) * (DM r s + DM r s) - DM p s * DM q r - DM p s * DM q r) * ∫ (y : Space) (z : Space), (bas p * bas q) y * (bas r * bas s) z / ‖y - z‖) / 2 < -110.1127
 refine lt_of_eq_of_lt ?_ he
 --> ⊢ … = ENN + ∑ p ∈ range 86, ∑ q ∈ range 86, (DM p q + DM p q) * (TT p q - ∑ a ∈ range 9, ZZ a * VN p q a) + (∑ p ∈ range 86, ∑ q ∈ range 86, ∑ r ∈ range 86, (∑ s ∈ range r, (CF p q r s + CF p q s r) * ER p q r s + CF p q r r * ER p q r r)) / 2
 refine congrArg₂ (·+·) (congrArg _ ?_) (congrArg (·/(2:ℝ)) ?_) <;> refine sum_congr rfl fun p hp=>sum_congr rfl fun q hq=>?_
 --> p : ℕ;  hp : p ∈ range 86;  q : ℕ;  hq : q ∈ range 86
 --> ⊢ (DM p q + DM p q) * form₁ (fun y => -(List.map (fun n => n.1 / ‖y - n.2‖) nuclei).sum) (bas p) (bas q) = (DM p q + DM p q) * (TT p q - ∑ a ∈ range 9, ZZ a * VN p q a)
 · congr 1
   --> ⊢ … = TT p q - ∑ a ∈ range 9, ZZ a * VN p q a
   have t1:=hb p (mem_range.1 hp)
   --> t1 : Trial (bas p)
   have t2:=hb q (mem_range.1 hq)
   --> t2 : Trial (bas q)
   simp only [nuc_sum]
   --> ⊢ form₁ (fun y => -∑ a ∈ range 9, ZZ a / ‖y - pt (RR a)‖) (bas p) (bas q) = …
   rw [form₁_eq (by fun_prop) t1 t2,sub_eq_add_neg]
   --> ⊢ ∑ k, (∫ (x : Space), pd (unit k) (bas p) x * pd (unit k) (bas q) x) / 2 + ∫ (x : Space), (-∑ a ∈ range 9, ZZ a / ‖x - pt (RR a)‖) * (bas p x * bas q x) = TT p q + -∑ a ∈ range 9, ZZ a * VN p q a
   refine congrArg₂ (·+·) ?_ ?_
   --> ⊢ ∑ k, (∫ (x : Space), pd (unit k) (bas p) x * pd (unit k) (bas q) x) / 2 = TT p q
   · simp only [bas,gto_slopes (pp hp hq),TT,Finset.sum_range,Finset.prod_range,pt_ap,Pi.zero_apply,Fin.val_inj]
   --> ⊢ … = -∑ a ∈ range 9, ZZ a * VN p q a
   · simp only [neg_mul,integral_neg,sum_mul]
     --> ⊢ -∫ (a : Space), ∑ i ∈ range 9, ZZ i / ‖a - pt (RR i)‖ * (bas p a * bas q a) = -∑ a ∈ range 9, ZZ a * VN p q a
     rw [integral_finsetSum _ (fun _ _=>by fun_prop)]
     --> ⊢ -∑ i ∈ range 9, ∫ (a : Space), ZZ i / ‖a - pt (RR i)‖ * (bas p a * bas q a) = -∑ a ∈ range 9, ZZ a * VN p q a
     refine congrArg _ (sum_congr rfl fun a _=>?_)
     --> a : ℕ;  x✝ : a ∈ range 9
     --> ⊢ ∫ (a_1 : Space), ZZ a / ‖a_1 - pt (RR a)‖ * (bas p a_1 * bas q a_1) = ZZ a * VN p q a
     simp only [div_eq_mul_one_div (ZZ a),mul_assoc,integral_const_mul,bas]
     --> ⊢ ZZ a * ∫ (a_1 : Space), 1 / ‖a_1 - pt (RR a)‖ * (gto (ga p) (pt (gc p)) 0 a_1 * gto (ga q) (pt (gc q)) 0 a_1) = ZZ a * VN p q a
     rw [gto_coulomb (pp hp hq),hs0,hc0]
     --> ⊢ ZZ a * (2 * Real.pi / (ga p + ga q) * (KK p q * boys 0 ((ga p + ga q) * ((productCentre (ga p) (pt (gc p)) (ga q) (pt (gc q)) - pt (RR a)).ofLp 0 ^ 2 + (productCentre (ga p) (pt (gc p)) (ga q) (pt (gc q)) - pt (RR a)).ofLp 1 ^ 2 + (productCentre (ga p) (pt (gc p)) (ga q) (pt (gc q)) - pt (RR a)).ofLp 2 ^ 2)))) = ZZ a * VN p q a
     simp [VN,PC,productCentre,pt_ap,sum_range_succ]
 --> p : ℕ;  hp : p ∈ range 86;  q : ℕ;  hq : q ∈ range 86
 --> ⊢ ∑ r ∈ range 86, ∑ s ∈ range 86, ((DM p q + DM p q) * (DM r s + DM r s) - DM p s * DM q r - DM p s * DM q r) * ∫ (y : Space) (z : Space), (bas p * bas q) y * (bas r * bas s) z / ‖y - z‖ = ∑ r ∈ range 86, (∑ s ∈ range r, (CF p q r s + CF p q s r) * ER p q r s + CF p q r r * ER p q r r)
 · rw [tri _ _ _ (fun r s=>by rw [mul_comm (bas r)])]
   --> ⊢ ∑ r ∈ range 86, ((∑ s ∈ range r, (… - DM p s * DM q r + ((DM p q + DM p q) * (DM s r + DM s r) - DM p r * DM q s - DM p r * DM q s)) * …) + ((DM p q + DM p q) * (DM r r + DM r r) - DM p r * DM q r - DM p r * DM q r) * ∫ (y : Space) (z : Space), (bas p * bas q) y * (bas r * bas r) z / ‖y - z‖) = …
   have e (r s) (hr:r∈range 86) (hs:s∈range 86) : ∫y,∫z,(bas p*bas q) y*(bas r*bas s) z/‖y-z‖=ER p q r s := by
    simp only [Pi.mul_apply,bas]
    --> ⊢ ∫ (y : Space) (z : Space), gto (ga p) (pt (gc p)) 0 y * gto (ga q) (pt (gc q)) 0 y * (gto (ga r) (pt (gc r)) 0 z * gto (ga s) (pt (gc s)) 0 z) / ‖y - z‖ = ER p q r s
    rw [gto_repulsion (pp hp hq) (pp hr hs),hs0,hs0]
    --> ⊢ 2 * Real.pi ^ 2 * √(Real.pi / (ga p + ga q + (ga r + ga s))) / ((ga p + ga q) * (ga r + ga s)) * (KK p q * (KK r s * ((-1) ^ (0 0 + 0 1 + 0 2) * hermiteCoulomb 0 ((ga p + ga q) * (ga r + ga s) / (ga p + ga q + (ga r + ga s))) (0 + 0) (productCentre (ga p) (pt (gc p)) (ga q) (pt (gc q)) - productCentre (ga r) (pt (gc r)) (ga s) (pt (gc s)))))) = ER p q r s
    simp [hc0,ER,PC,productCentre,pt_ap,sum_range_succ]
   refine sum_congr rfl fun r hr=>congrArg₂ (·+·) (sum_congr rfl fun s hs=>?_) ?_
   --> r : ℕ;  hr : r ∈ range 86;  s : ℕ;  hs : s ∈ range r
   --> ⊢ ((DM p q + DM p q) * (DM r s + DM r s) - DM p s * DM q r - DM p s * DM q r + ((DM p q + DM p q) * (DM s r + DM s r) - DM p r * DM q s - DM p r * DM q s)) * ∫ (y : Space) (z : Space), (bas p * bas q) y * (bas r * bas s) z / ‖y - z‖ = (CF p q r s + CF p q s r) * ER p q r s
   · rw [e r s hr (by simp only [mem_range] at hr hs ⊢;omega)];/-> ⊢ … * ER p q r s = … -/ rfl
   --> r : ℕ;  hr : r ∈ range 86  ⊢ … = CF p q r r * ER p q r r
   · rw [e r r hr hr];/-> ⊢ … * ER p q r r = CF p q r r * ER p q r r -/ rfl
end

-- Module Main
def Main.Facts : Prop :=
  ((-(184.277 : ℝ)) ≤ ((((((22 : ℝ) * (-(3.192020 : ℝ))) + Numerics.«ENN») - Numerics.«DD») - ((2 : ℝ) * Numerics.«TR»)))) ∧
  ((Numerics.«tree» (26 : ℕ) (-(3.192020 : ℝ)) (0 : ℝ) (0 : ℝ) (0 : ℝ) (256 : ℝ)) = (0 : ℕ)) ∧
  True
theorem Facts.L (h : _root_.Facts) : L.Facts :=
  ⟨h.1, h.2.1, h.2.2.1, h.2.2.2.1, h.2.2.2.2.1, trivial⟩
theorem Facts.U (h : _root_.Facts) : U.Facts :=
  ⟨h.2.2.2.2.2.1, h.2.2.2.2.2.2.1, h.2.2.2.2.2.2.2.1, trivial⟩
theorem Facts.Main (h : _root_.Facts) : Main.Facts :=
  ⟨h.2.2.2.2.2.2.2.2.1, h.2.2.2.2.2.2.2.2.2.1, trivial⟩
section
theorem main : Facts → Claim (-184.277) ∧ ¬Claim (-110.1127) := fun h =>
 ⟨le_trans h.Main.1 (lowerB h.L _ (by norm_num) h.Main.2.1), not_le.2 (upperB h.U)⟩
end
```
